# BeLi₂H⁺: pole strength: bounds proved in Lean

## Problem

I want rigorous lower and upper bounds on the pole strength for removing an electron from the cluster BeLi₂H⁺ with every distance scaled by about 0.75. That is the squared norm of the Dyson spin orbital, so it lies between 0 and 1. The initial state is the lowest with total spin 0 and a wave function that is even under (x, y, z) → (x, -y, z) and even under (x, y, z) → (-x, y, z). The final state has one electron fewer, and is the lowest with total spin 1/2 and a wave function that is even under (x, y, z) → (x, -y, z) and even under (x, y, z) → (-x, y, z). The Hamiltonian is the nonrelativistic Coulomb one, with fixed point nuclei, and the energy includes their repulsion. The Lean file below gives their positions in bohr.

## Result

The exact value is between 0 and 1.00000000000000000001.

## The claim in Lean 4

```lean
import Mathlib

open MeasureTheory

abbrev Space := EuclideanSpace ℝ (Fin 3)

/-- `N` quantum particles: their masses, their potential energy, and a condition on their wave function. -/
structure Particles (N : ℕ) where
  mass : Fin N → ℝ
  potential : (Fin N → Space) → ℝ
  Allowed : ((Fin N → Space) → ℝ) → Prop

def Particles.IsState {N : ℕ} (S : Particles N) (ψ : (Fin N → Space) → ℝ) : Prop :=
  ContDiff ℝ (⊤ : ℕ∞) ψ ∧ HasCompactSupport ψ ∧ S.Allowed ψ ∧ ∫ x, ψ x ^ 2 = 1

noncomputable def kinetic {N : ℕ} (mass : Fin N → ℝ) (ψ : (Fin N → Space) → ℝ)
    (x : Fin N → Space) : ℝ :=
  ∑ i, ∑ k, fderiv ℝ ψ x (Pi.single i (EuclideanSpace.single k 1)) ^ 2 / (2 * mass i)

noncomputable def Particles.energy {N : ℕ} (S : Particles N) (ψ : (Fin N → Space) → ℝ) : ℝ :=
  ∫ x, (kinetic S.mass ψ x + S.potential x * ψ x ^ 2)

noncomputable def Particles.groundEnergy {N : ℕ} (S : Particles N) : ℝ :=
  sInf (S.energy '' {ψ | S.IsState ψ})

/-- The Pauli principle for electrons, of which the first `up` have spin up and the rest spin down. -/
def Pauli {N : ℕ} (up : ℕ) (ψ : (Fin N → Space) → ℝ) : Prop :=
  ∀ i j : Fin N, i ≠ j → (i.val < up ↔ j.val < up) → ∀ x, ψ (x ∘ Equiv.swap i j) = -ψ x

/-- The Coulomb energy of electrons at `x`, among nuclei given as (charge, position). -/
noncomputable def coulomb {N : ℕ} (nuclei : List (ℝ × Space)) (x : Fin N → Space) : ℝ :=
  ∑ i, ((∑ j ∈ Finset.Iio i, 1 / ‖x i - x j‖) - (nuclei.map fun n => n.1 / ‖x i - n.2‖).sum)

/-- The Coulomb repulsion of the nuclei, with each pair counted once. -/
noncomputable def nuclearRepulsion : List (ℝ × Space) → ℝ
  | [] => 0
  | n :: rest => (rest.map fun m => n.1 * m.1 / ‖n.2 - m.2‖).sum + nuclearRepulsion rest

/-- `N` electrons, `up` of them with spin up, among fixed nuclei. -/
noncomputable def molecule (N up : ℕ) (nuclei : List (ℝ × Space)) : Particles N where
  mass _ := 1
  potential x := coulomb nuclei x + nuclearRepulsion nuclei
  Allowed := Pauli up

/-- The same particles, with a further condition on their wave function. -/
def Particles.restrict {N : ℕ} (S : Particles N) (P : ((Fin N → Space) → ℝ) → Prop) : Particles N :=
  { S with Allowed := fun ψ => S.Allowed ψ ∧ P ψ }

/-- The same particles, with `V` added to their potential energy. -/
def Particles.perturb {N : ℕ} (S : Particles N) (V : (Fin N → Space) → ℝ) : Particles N :=
  { S with potential := fun x => S.potential x + V x }

/-- The energy levels, by the min-max principle. They are counted from 0, with multiplicity. -/
noncomputable def Particles.level {N : ℕ} (S : Particles N) (k : ℕ) : ℝ :=
  sInf {E | ∃ ψ : Fin (k + 1) → (Fin N → Space) → ℝ, ∀ c : Fin (k + 1) → ℝ, ∑ a, c a ^ 2 = 1 →
    S.IsState (∑ a, c a • ψ a) ∧ S.energy (∑ a, c a • ψ a) ≤ E}

noncomputable def mean {N : ℕ} (f ψ : (Fin N → Space) → ℝ) : ℝ :=
  ∫ x, f x * ψ x ^ 2

/-- The value of `A` in the ground state, or its least value if there are several: the lower limit of
`A ψ` as the energy of `ψ` tends to the lowest. -/
noncomputable def Particles.groundValue {N : ℕ} (S : Particles N) (A : ((Fin N → Space) → ℝ) → ℝ) : ℝ :=
  sSup {a | ∃ ε > 0, ∀ ψ, S.IsState ψ → S.energy ψ ≤ S.groundEnergy + ε → a ≤ A ψ}

/-- Fock's condition that the spin can't be raised. With `Pauli up`, it makes the total spin exactly `up - N / 2`. -/
def PureSpin {N : ℕ} (up : ℕ) (ψ : (Fin N → Space) → ℝ) : Prop :=
  ∀ j : Fin N, up ≤ j.val → ∀ x, ψ x = ∑ i : Fin N with i.val < up, ψ (x ∘ Equiv.swap i j)

/-- Applying `g` to all the positions at once multiplies `ψ` by `s`. -/
def HasSign {N : ℕ} (g : Space → Space) (s : ℝ) (ψ : (Fin N → Space) → ℝ) : Prop :=
  ∀ x, ψ (g ∘ x) = s * ψ x

/-- The value of `A` between the lowest states of `S` and `T`: the lower limit of `A ψ φ` as the
energies of `ψ` and `φ` tend to the lowest. -/
noncomputable def transitionValue {N M : ℕ} (S : Particles N) (T : Particles M)
    (A : ((Fin N → Space) → ℝ) → ((Fin M → Space) → ℝ) → ℝ) : ℝ :=
  sSup {a | ∃ ε > 0, ∀ ψ φ, S.IsState ψ → T.IsState φ →
    S.energy ψ ≤ S.groundEnergy + ε → T.energy φ ≤ T.groundEnergy + ε → a ≤ A ψ φ}

noncomputable def nuclei : List (ℝ × Space) :=
  [(4, !₂[0, 0, 1.432]), (3, !₂[0, -2.204, -1.508]), (3, !₂[0, 2.204, -1.508]),
   (1, !₂[0, 0, 3.321])]

noncomputable def before : Particles 10 :=
  (molecule 10 5 nuclei).restrict fun ψ =>
    PureSpin 5 ψ ∧
    HasSign (fun r => !₂[r 0, -r 1, r 2]) 1 ψ ∧
    HasSign (fun r => !₂[-r 0, r 1, r 2]) 1 ψ

noncomputable def after : Particles 9 :=
  (molecule 9 5 nuclei).restrict fun ψ =>
    PureSpin 5 ψ ∧
    HasSign (fun r => !₂[r 0, -r 1, r 2]) 1 ψ ∧
    HasSign (fun r => !₂[-r 0, r 1, r 2]) 1 ψ

noncomputable def quantity : ℝ :=
  transitionValue before after fun ψ φ =>
    5 * ∫ r : Space, (∫ x, φ x * ψ (Fin.snoc x r)) ^ 2

def Claim (bound : ℝ) : Prop :=
  bound ≤ quantity
```

No numerical facts are assumed, so `Facts` below is just `True`.

## Proof

Comments that start with `-->` or `/->` are Lean's own output: what is new in the first goal and its hypotheses before the next tactic, apart from very long entries. In them, … is a subterm that hasn't changed since that goal or hypothesis was last shown.

```lean
-- Left out here: 733 repetitive declarations (Config, unit, unitOf, …, rdm₁_add_rdm₁_le).
section
open QM
lemma sw {ψ : Config 10 → ℝ} (g : Space → ℝ) (i j : Fin 10)
 (h : ∀ x, ψ (x ∘ Equiv.swap i j) = -ψ x) : rdm₁ ψ i g g = rdm₁ ψ j g g := by
 have m := (volume_measurePreserving_piCongrLeft (fun _ : Fin 10 => Space) (Equiv.swap i j)).symm
 --> m : MeasurePreserving (⇑(MeasurableEquiv.piCongrLeft (fun x => Space) (Equiv.swap i j)).symm) volume volume
 unfold rdm₁
 --> ⊢ ∫ (x : Config 10), g (x i) * ψ x * ∫ (y : Space), g y * ψ (Function.update x i y) = ∫ (x : Config 10), g (x j) * ψ x * ∫ (y : Space), g y * ψ (Function.update x j y)
 rw [← m.integral_comp']
 --> ⊢ ∫ (x : Fin 10 → Space), g ((MeasurableEquiv.piCongrLeft (fun x => Space) (Equiv.swap i j)).symm x i) * ψ ((MeasurableEquiv.piCongrLeft (fun x => Space) (Equiv.swap i j)).symm x) * ∫ (y : Space), g y * ψ (Function.update ((MeasurableEquiv.piCongrLeft (fun x => Space) (Equiv.swap i j)).symm x) i y) = …
 congr 1; funext x
 --> x : Fin 10 → Space
 --> ⊢ g ((MeasurableEquiv.piCongrLeft (fun x => Space) (Equiv.swap i j)).symm x i) * ψ ((MeasurableEquiv.piCongrLeft (fun x => Space) (Equiv.swap i j)).symm x) * ∫ (y : Space), g y * ψ (Function.update ((MeasurableEquiv.piCongrLeft (fun x => Space) (Equiv.swap i j)).symm x) i y) = g (x j) * ψ x * ∫ (y : Space), g y * ψ (Function.update x j y)
 have e : (MeasurableEquiv.piCongrLeft (fun _ : Fin 10 => Space) (Equiv.swap i j)).symm x = x ∘ Equiv.swap i j := rfl
 --> e : (MeasurableEquiv.piCongrLeft (fun x => Space) (Equiv.swap i j)).symm x = x ∘ ⇑(Equiv.swap i j)
 have u (y) : Function.update (x ∘ Equiv.swap i j) i y = Function.update x j y ∘ Equiv.swap i j := by
  rw [Function.update_comp_equiv]; /-> ⊢ … = Function.update (x ∘ ⇑(Equiv.swap i j)) ((Equiv.symm (Equiv.swap i j)) j) y -/ simp
 simp only [e,u,h]
 --> ⊢ g ((x ∘ ⇑(Equiv.swap i j)) i) * -ψ x * ∫ (y : Space), g y * -ψ (Function.update x j y) = …
 simp [integral_neg]
lemma ub {ψ : Config 10 → ℝ} {φ : Config 9 → ℝ} (a : before.IsState ψ) (b : after.IsState φ) :
 5 * ∫ r : Space, (∫ x, φ x * ψ (Fin.snoc x r)) ^ 2 ≤ 1 := …  -- left out, as it's proved elsewhere
lemma near {N} (S : Particles N) {e : ℝ} (h : 0<e) : True := trivial
lemma fin (S : Set ℝ) (z : 0 ∈ S) (h : ∀ a ∈ S, 1<a → ∀ b, b ∈ S) : 0 ≤ sSup S ∧ sSup S ≤ 1 := …  -- left out, as it's much like another proof
lemma both : 0 ≤ quantity ∧ quantity ≤ 1 := by
 apply fin
 · exact ⟨1,one_pos,by intros; positivity⟩
 · rintro a ⟨e,p,h⟩ l b
   exact ⟨e,p,fun ψ φ s t u v => absurd ((h ψ φ s t u v).trans (ub s t)) l.not_ge⟩
theorem main : Facts → Claim (0) ∧ ¬Claim (1.00000000000000000001) :=
 fun _ => ⟨both.1,fun h => absurd (le_trans h both.2) (by norm_num)⟩
end
```
